# Confined AlS: bounds proved in Lean

## Problem

I want rigorous lower and upper bounds on the ground-state energy of AlS with its nuclei 3.881 bohr apart under confinement, in hartree. A hard wall, on which the wave function vanishes, keeps the electrons inside an ellipsoid about the origin, with semi-axes of 2.6, 2.1 and 5.8 bohr along x, y and z. Otherwise the Hamiltonian is the nonrelativistic Coulomb one, with fixed point nuclei, and the energy includes their repulsion. The Lean file below gives their positions in bohr.

## Result

The exact value is between -4029.61 and 497.3.

## The claim in Lean 4

```lean
import Mathlib

open MeasureTheory

abbrev Space := EuclideanSpace ℝ (Fin 3)

/-- `N` quantum particles: their masses, their potential energy, and a condition on their wave function. -/
structure Particles (N : ℕ) where
  mass : Fin N → ℝ
  potential : (Fin N → Space) → ℝ
  Allowed : ((Fin N → Space) → ℝ) → Prop

def Particles.IsState {N : ℕ} (S : Particles N) (ψ : (Fin N → Space) → ℝ) : Prop :=
  ContDiff ℝ (⊤ : ℕ∞) ψ ∧ HasCompactSupport ψ ∧ S.Allowed ψ ∧ ∫ x, ψ x ^ 2 = 1

noncomputable def kinetic {N : ℕ} (mass : Fin N → ℝ) (ψ : (Fin N → Space) → ℝ)
    (x : Fin N → Space) : ℝ :=
  ∑ i, ∑ k, fderiv ℝ ψ x (Pi.single i (EuclideanSpace.single k 1)) ^ 2 / (2 * mass i)

noncomputable def Particles.energy {N : ℕ} (S : Particles N) (ψ : (Fin N → Space) → ℝ) : ℝ :=
  ∫ x, (kinetic S.mass ψ x + S.potential x * ψ x ^ 2)

noncomputable def Particles.groundEnergy {N : ℕ} (S : Particles N) : ℝ :=
  sInf (S.energy '' {ψ | S.IsState ψ})

/-- The Pauli principle for electrons, of which the first `up` have spin up and the rest spin down. -/
def Pauli {N : ℕ} (up : ℕ) (ψ : (Fin N → Space) → ℝ) : Prop :=
  ∀ i j : Fin N, i ≠ j → (i.val < up ↔ j.val < up) → ∀ x, ψ (x ∘ Equiv.swap i j) = -ψ x

/-- The Coulomb energy of electrons at `x`, among nuclei given as (charge, position). -/
noncomputable def coulomb {N : ℕ} (nuclei : List (ℝ × Space)) (x : Fin N → Space) : ℝ :=
  ∑ i, ((∑ j ∈ Finset.Iio i, 1 / ‖x i - x j‖) - (nuclei.map fun n => n.1 / ‖x i - n.2‖).sum)

/-- The Coulomb repulsion of the nuclei, with each pair counted once. -/
noncomputable def nuclearRepulsion : List (ℝ × Space) → ℝ
  | [] => 0
  | n :: rest => (rest.map fun m => n.1 * m.1 / ‖n.2 - m.2‖).sum + nuclearRepulsion rest

/-- `N` electrons, `up` of them with spin up, among fixed nuclei. -/
noncomputable def molecule (N up : ℕ) (nuclei : List (ℝ × Space)) : Particles N where
  mass _ := 1
  potential x := coulomb nuclei x + nuclearRepulsion nuclei
  Allowed := Pauli up

/-- The same particles, with a further condition on their wave function. -/
def Particles.restrict {N : ℕ} (S : Particles N) (P : ((Fin N → Space) → ℝ) → Prop) : Particles N :=
  { S with Allowed := fun ψ => S.Allowed ψ ∧ P ψ }

/-- The same particles, with `V` added to their potential energy. -/
def Particles.perturb {N : ℕ} (S : Particles N) (V : (Fin N → Space) → ℝ) : Particles N :=
  { S with potential := fun x => S.potential x + V x }

/-- The energy levels, by the min-max principle. They are counted from 0, with multiplicity. -/
noncomputable def Particles.level {N : ℕ} (S : Particles N) (k : ℕ) : ℝ :=
  sInf {E | ∃ ψ : Fin (k + 1) → (Fin N → Space) → ℝ, ∀ c : Fin (k + 1) → ℝ, ∑ a, c a ^ 2 = 1 →
    S.IsState (∑ a, c a • ψ a) ∧ S.energy (∑ a, c a • ψ a) ≤ E}

noncomputable def mean {N : ℕ} (f ψ : (Fin N → Space) → ℝ) : ℝ :=
  ∫ x, f x * ψ x ^ 2

/-- The value of `A` in the ground state, or its least value if there are several: the lower limit of
`A ψ` as the energy of `ψ` tends to the lowest. -/
noncomputable def Particles.groundValue {N : ℕ} (S : Particles N) (A : ((Fin N → Space) → ℝ) → ℝ) : ℝ :=
  sSup {a | ∃ ε > 0, ∀ ψ, S.IsState ψ → S.energy ψ ≤ S.groundEnergy + ε → a ≤ A ψ}

/-- The same particles, kept inside `region` by a hard wall. -/
def Particles.confine {N : ℕ} (S : Particles N) (region : Set Space) : Particles N :=
  S.restrict fun ψ => ∀ x, ψ x ≠ 0 → ∀ i, x i ∈ region

noncomputable def nuclei : List (ℝ × Space) :=
  [(16, !₂[0, 0, 1.74]), (13, !₂[0, 0, -2.141])]

def region : Set Space :=
  {r | (r 0 / 2.6) ^ 2 + (r 1 / 2.1) ^ 2 + (r 2 / 5.8) ^ 2 < 1}

noncomputable def quantity : ℝ :=
  ((molecule 29 15 nuclei).confine region).groundEnergy

def Claim (bound : ℝ) : Prop :=
  bound ≤ quantity
```

## Numerical facts

These assertions were checked in ball arithmetic. The proof assumes them, as the proposition `Facts` about exact real numbers, with their definitions in the namespace `Numerics`. A body of `...` stands for an array in the certificate.

```python
def c(i: Nat, k: Nat) -> Real: ...
def h(i: Nat, k: Nat) -> Real: ...
def gap(i: Nat, j: Nat) -> Real:
    return sqrt(sum(max(0,abs(c(i,k)-c(j,k))-h(i,k)-h(j,k))**2 for k in range(3)))
def far(i: Nat, z: Real) -> Real:
    return sqrt(sum((abs(c(i,k)-(z if k==2 else 0))+h(i,k))**2 for k in range(3)))
assert all(0<h(i,k) for i in range(29) for k in range(3))
assert all(i==j or 0<gap(i,j) for i in range(29) for j in range(29))
assert all(((abs(c(i,0))+h(i,0))/2.6)**2+((abs(c(i,1))+h(i,1))/2.1)**2+((abs(c(i,2))+h(i,2))/5.8)**2<1 for i in range(29))
def pot(i: Nat) -> Real:
    return sum(0 if i==j else 1/gap(i,j) for j in range(29))/2-(16/far(i,1.74)+13/far(i,-2.141))
assert sum(2.501/h(i,k)**2/2 for i in range(29) for k in range(3))+sum(pot(i) for i in range(29))+208/3.881<497.3
```

The certificate's arrays, by value or by size: c: 29 × 3; h: 29 × 3.

## Proof

Comments that start with `-->` or `/->` are Lean's own output: what is new in the first goal and its hypotheses before the next tactic, apart from very long entries. In them, … is a subterm that hasn't changed since that goal or hypothesis was last shown.

```lean
open Filter Topology
noncomputable section
abbrev X := Fin 29 → Space
def ee (i:Fin 29) (k:Fin 3) : X := Pi.single i (EuclideanSpace.single k 1)
def R (z:ℝ) : Space := !₂[0,0,z]
lemma nr (v:Space) : ‖v‖=√(∑ k,v k^2) := by simp [EuclideanSpace.norm_eq]
lemma RR : ‖R 1.74-R (-2.141)‖=3.881 := by
  rw [nr,Real.sqrt_eq_iff_mul_self_eq_of_pos (by norm_num)]
  --> ⊢ 3.881 * 3.881 = ∑ k, (R 1.74 - R (-2.141)).ofLp k ^ 2
  simp [R,Fin.sum_univ_three];/-> ⊢ 3.881 * 3.881 = (1.74 + 2.141) ^ 2 -/ norm_num
def att (y:Space) := 16/‖y-R 1.74‖+13/‖y-R (-2.141)‖
def M := (molecule 29 15 nuclei).confine region
lemma Vp (x:X) : M.potential x=(∑ i,∑ j∈Finset.Iio i,1/‖x i-x j‖)-(∑ i,att (x i))+208/3.881 := by
  have h:=RR
  --> h : ‖R 1.74 - R (-2.141)‖ = 3.881
  unfold R at h
  --> h : ‖!₂[0, 0, 1.74] - !₂[0, 0, -2.141]‖ = 3.881
  simp [M,Particles.confine,Particles.restrict,molecule,coulomb,nuclei,nuclearRepulsion,att,R,h]
  --> ⊢ 16 * 13 / 3.881 = 208 / 3.881
  norm_num
lemma Kp (ψ:X → ℝ) (x) : kinetic M.mass ψ x=∑ i,∑ k,fderiv ℝ ψ x (ee i k)^2/2 := by
  simp [kinetic,M,Particles.confine,Particles.restrict,molecule,ee]
lemma ln {f:X → ℝ} (h:Differentiable ℝ f) (x v:X) : HasDerivAt (fun t:ℝ=>f (x+t•v)) (fderiv ℝ f x v) 0 :=
  (h x).hasFDerivAt.hasLineDerivAt v
lemma ci {f g:X → ℝ} (h:HasCompactSupport f) (c:Continuous g) (z:∀ x,f x=0 → g x=0) : Integrable g :=
  c.integrable_of_hasCompactSupport (h.mono fun x a b=>a (z x b))
lemma ii {f:Fin 29 → Fin 3 → X → ℝ} (h:∀ i k,Integrable (f i k)) : Integrable (fun x=>∑ i,∑ k,f i k x) ∧ ∫ x,∑ i,∑ k,f i k x=∑ i,∑ k,∫ x,f i k x := by
  have a:=fun i=>integrable_finset_sum Finset.univ fun k _=>h i k
  --> a : ∀ (i : Fin 29), Integrable (fun a => ∑ i_1, f i i_1 a) volume
  refine ⟨integrable_finset_sum _ fun i _=>a i,?_⟩
  --> ⊢ ∫ (x : X), ∑ i, ∑ k, f i k x = ∑ i, ∑ k, ∫ (x : X), f i k x
  rw [integral_finset_sum _ fun i _=>a i]
  --> ⊢ ∑ i, ∫ (a : X), ∑ i_1, f i i_1 a ∂volume = ∑ i, ∑ k, ∫ (x : X), f i k x
  exact Finset.sum_congr rfl fun i _=>integral_finset_sum _ fun k _=>h i k
lemma di {ψ} (h:M.IsState ψ) (v:X) : Integrable fun x=>fderiv ℝ ψ x v^2/2 := by
  have:=h.1.continuous_fderiv (by simp)
  exact ci (h.2.1.fderiv_apply ℝ v) (by fun_prop) (by intro x a;simp [a])
lemma wi {ψ} (h:M.IsState ψ) {g:X → ℝ} (c:Continuous g) : Integrable fun x=>g x*ψ x^2 :=
  ci h.2.1 (c.mul (h.1.continuous.pow 2)) (by intro x a;/-> x : X;  a : ψ x = 0  ⊢ g x * ψ x ^ 2 = 0 -/ simp [a])
lemma ki {ψ} (h:M.IsState ψ) : Integrable fun x=>kinetic M.mass ψ x := by
  simp only [Kp];/-> ⊢ Integrable (fun x => ∑ i, ∑ k, (fderiv ℝ ψ x) (ee i k) ^ 2 / 2) volume -/ exact (ii fun i k=>di h _).1
lemma ibp {ψ} (h:M.IsState ψ) {F:X → ℝ} (c:ContDiff ℝ 1 F) (v:X) :
    Integrable (fun x=>(fderiv ℝ F x v-F x^2)/2*ψ x^2) ∧ ∫ x,(fderiv ℝ F x v-F x^2)/2*ψ x^2  ≤  ∫ x,fderiv ℝ ψ x v^2/2 := by
  have c1:=c.continuous_fderiv (by simp)
  --> c1 : Continuous (fderiv ℝ F)
  have c2:=c.continuous
  --> c2 : Continuous F
  have p:ContDiff ℝ 1 ψ:=h.1.of_le (by simp)
  have a:Integrable (fun x=>(fderiv ℝ F x v-F x^2)/2*ψ x^2):=wi h (by fun_prop)
  let G:=fun x=>F x*ψ x^2
  have g:ContDiff ℝ 1 G:=c.mul (p.pow 2)
  have gd:=g.differentiable (by simp)
  --> gd : Differentiable ℝ G
  have e (x):=(ln gd x v).unique ((ln (c.differentiable (by simp)) x v).mul ((ln (p.differentiable (by simp)) x v).fun_pow 2))
  --> e : ∀ (x : X), (fderiv ℝ G x) v = (fderiv ℝ F x) v * ψ (x + 0 • v) ^ 2 + F (x + 0 • v) * (↑2 * ψ (x + 0 • v) ^ (2 - 1) * (fderiv ℝ ψ x) v)
  simp at e
  --> e : ∀ (x : X), (fderiv ℝ G x) v = (fderiv ℝ F x) v * ψ x ^ 2 + F x * (2 * ψ x * (fderiv ℝ ψ x) v)
  have b:Integrable fun x=>fderiv ℝ G x v:=ci h.2.1 ((g.continuous_fderiv (by simp)).clm_apply continuous_const) (by intro x a;/-> x : X;  a : ψ x = 0  ⊢ (fderiv ℝ G x) v = 0 -/ simp [e,a])
  have z:=integral_mul_fderiv_eq_neg_fderiv_mul_of_integrable (μ:=volume) (f:=fun _:X=>(1:ℝ)) (g:=G) (v:=v) (by simp) (by simpa using b) (by simpa using wi h c2) (by intros;fun_prop) (by intros;/-> a✝ : x✝ ∈ tsupport fun x => 1  ⊢ DifferentiableAt ℝ G x✝ -/ exact gd _)
  --> z : ∫ (x : X), 1 * (fderiv ℝ G x) v = -∫ (x : X), (fderiv ℝ (fun x => 1) x) v * G x
  simp at z
  --> z : ∫ (x : X), (fderiv ℝ G x) v = 0
  have q:=integral_mono a ((di h v).add (b.div_const 2)) (fun x=>by
    --> x : X  ⊢ … ≤ ((fun x => (fderiv ℝ ψ x) v ^ 2 / 2) + fun x => (fderiv ℝ G x) v / 2) x
    simp only [Pi.add_apply,e];/-> ⊢ … ≤ (fderiv ℝ ψ x) v ^ 2 / 2 + ((fderiv ℝ F x) v * ψ x ^ 2 + F x * (2 * ψ x * (fderiv ℝ ψ x) v)) / 2 -/ nlinarith [sq_nonneg (fderiv ℝ ψ x v+F x*ψ x)])
  --> q : ∫ (x : X), ((fderiv ℝ F x) v - F x ^ 2) / 2 * ψ x ^ 2 ≤ ∫ (x : X), ((fun x => (fderiv ℝ ψ x) v ^ 2 / 2) + fun x => (fderiv ℝ G x) v / 2) x
  rw [integral_add' (di h v) (b.div_const 2),integral_div 2 (fun x=>fderiv ℝ G x v),z] at q
  --> q : … ≤ (∫ (a : Fin 29 → Space), (fderiv ℝ ψ a) v ^ 2 / 2) + 0 / 2
  exact ⟨a,by linarith⟩
def gg (s:ℝ) := 1/(1+4*s^2)
def ll (s:ℝ) := 4*s*(gg s+gg s^2)
lemma tail {a s:ℝ} (h:0.6 ≤ a) (b:a ≤ s) : gg s ≤ gg a ∧ ll s ≤ ll a := by
  have g:gg s ≤ gg a:=by unfold gg;/-> ⊢ 1 / (1 + 4 * s ^ 2) ≤ 1 / (1 + 4 * a ^ 2) -/ gcongr
  have k:s*gg s ≤ a*gg a:=by
    unfold gg;field_simp
    --> ⊢ s * (1 + 4 * a ^ 2) ≤ (1 + s ^ 2 * 4) * a
    nlinarith [mul_nonneg (sub_nonneg.2 b) (show 0 ≤ 4*a*s-1 by nlinarith)]
  have:=mul_le_mul k g (by unfold gg;positivity) (by unfold gg;/-> ⊢ 0 ≤ a * (1 / (1 + 4 * a ^ 2)) -/ positivity)
  --> this : s * gg s * gg s ≤ a * gg a * gg a
  exact ⟨g,by unfold ll;/-> ⊢ 4 * s * (gg s + gg s ^ 2) ≤ 4 * a * (gg a + gg a ^ 2) -/ nlinarith⟩
lemma two {s t:ℝ} (a:0< s) (b:0<t) (h:3.881 ≤ s+t) : 16*ll s+13*ll t+(16*gg s+13*gg t)^2/2 ≤ 140.8 := by
  have p (s):0<gg s:=by unfold gg;/-> ⊢ 0 < 1 / (1 + 4 * s ^ 2) -/ positivity
  have k (s):16*ll s+(16*gg s+0.296)^2/2 ≤ 136.8:=by
    unfold ll gg;field_simp
    --> ⊢ 16 * 4 * s * (1 + 4 * s ^ 2 + 1) * 2 + (16 + (1 + 4 * s ^ 2) * 0.296) ^ 2 ≤ (1 + 4 * s ^ 2) ^ 2 * 2 * 136.8
    nlinarith [sq_nonneg (s-0.0615),sq_nonneg (s*(s-0.06))]
  have ps:=p s
  --> ps : 0 < gg s
  have pt:=p t
  --> pt : 0 < gg t
  by_cases u:s ≤ 0.6
  --> u : s ≤ 0.6
  · obtain ⟨c,d⟩:=tail (a:=3.28) (s:=t) (by norm_num) (by linarith)
    --> c : gg t ≤ gg 3.28;  d : ll t ≤ ll 3.28
    have c:gg t ≤ 0.02272:=c.trans (by norm_num [gg])
    have d:ll t ≤ 0.305:=d.trans (by norm_num [gg,ll])
    nlinarith [k s]
  --> u : ¬s ≤ 0.6
  by_cases v:t ≤ 0.6
  --> v : t ≤ 0.6
  · obtain ⟨c,d⟩:=tail (a:=3.28) (s:=s) (by norm_num) (by linarith)
    --> c : gg s ≤ gg 3.28;  d : ll s ≤ ll 3.28
    have c:gg s ≤ 0.02272:=c.trans (by norm_num [gg])
    have d:ll s ≤ 0.305:=d.trans (by norm_num [gg,ll])
    nlinarith [k t,sq_nonneg (gg t-0.1)]
  --> v : ¬t ≤ 0.6
  have w (s:ℝ) (h:¬s ≤ 0.6):gg s ≤ 0.41 ∧ ll s ≤ 1.4:=
    have q:=tail le_rfl (not_le.1 h).le
    ⟨q.1.trans (by norm_num [gg]),q.2.trans (by norm_num [gg,ll])⟩
  obtain ⟨_,_⟩:=w s u
  --> left✝ : gg s ≤ 0.41;  right✝ : ll s ≤ 1.4
  obtain ⟨_,_⟩:=w t v
  --> left✝ : gg t ≤ 0.41;  right✝ : ll t ≤ 1.4
  nlinarith
def ss (e:ℝ) (y:Space) := √(∑ k,y k^2+e)
def ff (e:ℝ) (y:Space) (k:Fin 3) := y k/(ss e y*(1+4*ss e y^2))
def dd (e:ℝ) (y:Space) (k:Fin 3) := gg (ss e y)/ss e y-y k^2*((1+12*ss e y^2)*gg (ss e y)^2/ss e y^3)
section
variable {e:ℝ} (he:0<e)
include he
lemma sp (y) : 0< ss e y := by unfold ss;positivity
lemma sn (y) : ‖y‖ ≤ ss e y := by rw [nr];exact Real.sqrt_le_sqrt (by linarith)
lemma sc (i) (r:Space) : ContDiff ℝ 1 fun x:X=>ss e (x i-r) :=
  ContDiff.sqrt (by fun_prop) (fun x=>by positivity)
lemma fc (i k) (r:Space) : ContDiff ℝ 1 fun x:X=>ff e (x i-r) k :=
  ContDiff.div (by fun_prop) ((sc he i r).mul (contDiff_const.add (contDiff_const.mul ((sc he i r).pow 2)))) fun x=>by have:=sp he (x i-r);/-> this : 0 < ss e (x i - r)  ⊢ ss e (x i - r) * (1 + 4 * ss e (x i - r) ^ 2) ≠ 0 -/ positivity
lemma fd (y k) : HasDerivAt (fun t:ℝ=>ff e (y+t•EuclideanSpace.single k 1) k) (dd e y k) 0 := by
  have a (l):HasDerivAt (fun t:ℝ=>(y+t•EuclideanSpace.single k 1:Space) l) ((EuclideanSpace.single k 1:Space) l) 0:=
    (hasDerivAt_mul_const _).const_add _
  have p:=sp he y
  --> p : 0 < ss e y
  have b:HasDerivAt (fun t:ℝ=>ss e (y+t•EuclideanSpace.single k 1)) (y k/ss e y) 0:=by
    refine (((HasDerivAt.fun_sum (u:=Finset.univ) fun l _=>(a l).fun_pow 2).add_const e).sqrt (by positivity)).congr_deriv ?_
    --> ⊢ (∑ i, ↑2 * (y + 0 • EuclideanSpace.single k 1).ofLp i ^ (2 - 1) * (EuclideanSpace.single k 1).ofLp i) / (2 * √(∑ i, (y + 0 • EuclideanSpace.single k 1).ofLp i ^ 2 + e)) = y.ofLp k / ss e y
    simp [ss];/-> ⊢ 2 * y.ofLp k / (2 * √(∑ x, y.ofLp x ^ 2 + e)) = y.ofLp k / √(∑ x, y.ofLp x ^ 2 + e) -/ ring
  refine ((a k).fun_div (b.fun_mul (((b.fun_pow 2).const_mul 4).const_add 1)) (by simp only [zero_smul,add_zero];positivity)).congr_deriv ?_
  simp [dd,gg];field_simp;/-> ⊢ ss e y ^ 2 * (1 + ss e y ^ 2 * 4) - y.ofLp k ^ 2 * (1 + ss e y ^ 2 * 4 + ss e y ^ 2 * 4 * 2) = ss e y ^ 2 * (1 + ss e y ^ 2 * 4) - y.ofLp k ^ 2 * (1 + ss e y ^ 2 * 12) -/ ring
lemma fb (y) : 2/ss e y-2*ll (ss e y) ≤ ∑ k,dd e y k ∧ ∑ k,ff e y k^2 ≤ gg (ss e y)^2 := by
  have p:=sp he y
  --> p : 0 < ss e y
  have q:∑ k,y k^2 ≤ ss e y^2:=by rw [ss,Real.sq_sqrt (by positivity)];/-> ⊢ ∑ k, y.ofLp k ^ 2 ≤ ∑ k, y.ofLp k ^ 2 + e -/ linarith
  simp only [dd,ff,div_pow,Finset.sum_sub_distrib,←Finset.sum_mul,←Finset.sum_div]
  --> ⊢ 2 / ss e y - 2 * ll (ss e y) ≤ (∑ i, gg (ss e y)) / ss e y - (∑ i, y.ofLp i ^ 2) * ((1 + 12 * ss e y ^ 2) * gg (ss e y) ^ 2 / ss e y ^ 3) ∧ (∑ i, y.ofLp i ^ 2) / (ss e y * (1 + 4 * ss e y ^ 2)) ^ 2 ≤ gg (ss e y) ^ 2
  constructor
  --> ⊢ 2 / ss e y - 2 * ll (ss e y) ≤ (∑ i, gg (ss e y)) / ss e y - (∑ i, y.ofLp i ^ 2) * ((1 + 12 * ss e y ^ 2) * gg (ss e y) ^ 2 / ss e y ^ 3)
  · grw [q];apply le_of_eq;simp [ll,gg];field_simp;/-> ⊢ 2 * ((1 + ss e y ^ 2 * 4) ^ 2 - ss e y ^ 2 * 4 * (1 + ss e y ^ 2 * 4 + 1)) = (1 + ss e y ^ 2 * 4) * 3 - (1 + ss e y ^ 2 * 12) -/ ring
  --> ⊢ (∑ i, y.ofLp i ^ 2) / (ss e y * (1 + 4 * ss e y ^ 2)) ^ 2 ≤ gg (ss e y) ^ 2
  · grw [q];apply le_of_eq;unfold gg;/-> ⊢ ss e y ^ 2 / (ss e y * (1 + 4 * ss e y ^ 2)) ^ 2 = (1 / (1 + 4 * ss e y ^ 2)) ^ 2 -/ field_simp
lemma pt (y z:Space) (h:3.881 ≤ ‖y‖+‖z‖) : 16/ss e y+13/ss e z-140.8 ≤ ∑ k,(16*dd e y k+13*dd e z k-(16*ff e y k+13*ff e z k)^2)/2 := by
  obtain ⟨a,b⟩:=fb he y
  --> a : 2 / ss e y - 2 * ll (ss e y) ≤ ∑ k, dd e y k;  b : ∑ k, ff e y k ^ 2 ≤ gg (ss e y) ^ 2
  obtain ⟨c,d⟩:=fb he z
  --> c : 2 / ss e z - 2 * ll (ss e z) ≤ ∑ k, dd e z k;  d : ∑ k, ff e z k ^ 2 ≤ gg (ss e z) ^ 2
  have t:=two (sp he y) (sp he z) (by linarith [sn he y,sn he z])
  --> t : 16 * ll (ss e y) + 13 * ll (ss e z) + (16 * gg (ss e y) + 13 * gg (ss e z)) ^ 2 / 2 ≤ 140.8
  have u:∑ k,ff e y k*ff e z k ≤ gg (ss e y)*gg (ss e z):=by
    apply le_of_sq_le_sq _ (by unfold gg;/-> ⊢ 0 ≤ 1 / (1 + 4 * ss e y ^ 2) * (1 / (1 + 4 * ss e z ^ 2)) -/ positivity)
    --> ⊢ (∑ k, ff e y k * ff e z k) ^ 2 ≤ (gg (ss e y) * gg (ss e z)) ^ 2
    grw [Finset.sum_mul_sq_le_sq_mul_sq,b,d,mul_pow]
  simp only [Fin.sum_univ_three,div_eq_mul_inv] at *
  --> a : 2 * (ss e y)⁻¹ - 2 * ll (ss e y) ≤ dd e y 0 + dd e y 1 + dd e y 2
  --> b : ff e y 0 ^ 2 + ff e y 1 ^ 2 + ff e y 2 ^ 2 ≤ gg (ss e y) ^ 2
  --> c : 2 * (ss e z)⁻¹ - 2 * ll (ss e z) ≤ dd e z 0 + dd e z 1 + dd e z 2
  --> d : ff e z 0 ^ 2 + ff e z 1 ^ 2 + ff e z 2 ^ 2 ≤ gg (ss e z) ^ 2
  --> t : 16 * ll (ss e y) + 13 * ll (ss e z) + (16 * gg (ss e y) + 13 * gg (ss e z)) ^ 2 * 2⁻¹ ≤ 140.8
  --> u : ff e y 0 * ff e z 0 + ff e y 1 * ff e z 1 + ff e y 2 * ff e z 2 ≤ gg (ss e y) * gg (ss e z)
  --> ⊢ 16 * (ss e y)⁻¹ + 13 * (ss e z)⁻¹ - 140.8 ≤ (16 * dd e y 0 + 13 * dd e z 0 - (16 * ff e y 0 + 13 * ff e z 0) ^ 2) * 2⁻¹ + (16 * dd e y 1 + 13 * dd e z 1 - (16 * ff e y 1 + 13 * ff e z 1) ^ 2) * 2⁻¹ + (16 * dd e y 2 + 13 * dd e z 2 - (16 * ff e y 2 + 13 * ff e z 2) ^ 2) * 2⁻¹
  nlinarith
def aa (e:ℝ) (x:X) := ∑ i,(16/ss e (x i-R 1.74)+13/ss e (x i-R (-2.141)))
lemma reg {ψ} (h:M.IsState ψ) : Integrable (fun x=>aa e x*ψ x^2) ∧ ∫ x,aa e x*ψ x^2 ≤ (∫ x,kinetic M.mass ψ x)+4083.2 := by
  have a:Integrable (fun x=>aa e x*ψ x^2):=wi h (continuous_finset_sum _ fun i _=>(continuous_const.div (sc he i _).continuous fun x=>(sp he _).ne').add (continuous_const.div (sc he i _).continuous fun x=>(sp he _).ne'))
  let F (i k) (x:X):=16*ff e (x i-R 1.74) k+13*ff e (x i-R (-2.141)) k
  have c (i k):ContDiff ℝ 1 (F i k):=(contDiff_const.mul (fc he i k _)).add (contDiff_const.mul (fc he i k _))
  have d (i k x):fderiv ℝ (F i k) x (ee i k)=16*dd e (x i-R 1.74) k+13*dd e (x i-R (-2.141)) k:=by
    apply (ln ((c i k).differentiable (by simp)) x _).unique
    --> ⊢ HasDerivAt (fun t => F i k (x + t • ee i k)) (16 * dd e (x i - R 1.74) k + 13 * dd e (x i - R (-2.141)) k) 0
    simpa [F,ee,add_sub_right_comm] using ((fd he (x i-R 1.74) k).const_mul 16).fun_add ((fd he (x i-R (-2.141)) k).const_mul 13)
  have b (i k):=ibp h (c i k) (ee i k)
  --> b : ∀ (i : Fin 29) (k : Fin 3), Integrable (fun x => ((fderiv ℝ (F i k) x) (ee i k) - F i k x ^ 2) / 2 * ψ x ^ 2) volume ∧ ∫ (x : X), ((fderiv ℝ (F i k) x) (ee i k) - F i k x ^ 2) / 2 * ψ x ^ 2 ≤ ∫ (x : Fin 29 → Space), (fderiv ℝ ψ x) (ee i k) ^ 2 / 2
  have j:=ii fun i k=>(b i k).1
  --> j : Integrable (fun x => ∑ i, ∑ k, ((fderiv ℝ (F i k) x) (ee i k) - F i k x ^ 2) / 2 * ψ x ^ 2) volume ∧ ∫ (x : X), ∑ i, ∑ k, ((fderiv ℝ (F i k) x) (ee i k) - F i k x ^ 2) / 2 * ψ x ^ 2 = ∑ i, ∑ k, ∫ (x : X), ((fderiv ℝ (F i k) x) (ee i k) - F i k x ^ 2) / 2 * ψ x ^ 2
  have w:=wi h (continuous_const (y:=4083.2))
  --> w : Integrable (fun x => 4083.2 * ψ x ^ 2) volume
  have q:=integral_mono (a.sub w) j.1 (fun x=>by
    --> x : X
    --> ⊢ ((fun x => aa e x * ψ x ^ 2) - fun x => 4083.2 * ψ x ^ 2) x ≤ ∑ i, ∑ k, ((fderiv ℝ (F i k) x) (ee i k) - F i k x ^ 2) / 2 * ψ x ^ 2
    simp only [Pi.sub_apply,←Finset.sum_mul,←sub_mul,d]
    --> ⊢ (aa e x - 4083.2) * ψ x ^ 2 ≤ (∑ i, ∑ i_1, (16 * dd e (x i - R 1.74) i_1 + 13 * dd e (x i - R (-2.141)) i_1 - F i i_1 x ^ 2) / 2) * ψ x ^ 2
    refine mul_le_mul_of_nonneg_right (le_trans ?_ (Finset.sum_le_sum fun i _=>pt he (x i-R 1.74) (x i-R (-2.141)) ?_)) (sq_nonneg _)
    --> ⊢ aa e x - 4083.2 ≤ ∑ i, (16 / ss e (x i - R 1.74) + 13 / ss e (x i - R (-2.141)) - 140.8)
    · rw [Finset.sum_sub_distrib];apply sub_le_sub le_rfl;/-> ⊢ ∑ x, 140.8 ≤ 4083.2 -/ norm_num
    --> i : Fin 29;  x✝ : i ∈ Finset.univ  ⊢ 3.881 ≤ ‖x i - R 1.74‖ + ‖x i - R (-2.141)‖
    · rw [←RR,norm_sub_rev (x i)];/-> ⊢ ‖R 1.74 - R (-2.141)‖ ≤ ‖R 1.74 - x i‖ + ‖x i - R (-2.141)‖ -/ exact norm_sub_le_norm_sub_add_norm_sub _ _ _)
  --> q : ∫ (x : X), ((fun x => aa e x * ψ x ^ 2) - fun x => 4083.2 * ψ x ^ 2) x ≤ ∫ (x : X), ∑ i, ∑ k, ((fderiv ℝ (F i k) x) (ee i k) - F i k x ^ 2) / 2 * ψ x ^ 2
  rw [j.2,integral_sub' a w,integral_const_mul,h.2.2.2] at q
  --> q : (∫ (a : X), aa e a * ψ a ^ 2) - 4083.2 * 1 ≤ ∑ i, ∑ k, ∫ (x : X), …
  have r:=q.trans (Finset.sum_le_sum fun i _=>Finset.sum_le_sum fun k _=>(b i k).2)
  --> r : (∫ (a : X), aa e a * ψ a ^ 2) - 4083.2 * 1 ≤ ∑ i, ∑ i_1, ∫ (x : Fin 29 → Space), (fderiv ℝ ψ x) (ee i i_1) ^ 2 / 2
  simp only [Kp,(ii fun i k=>di h (ee i k)).2]
  --> ⊢ … ∧ ∫ (x : X), aa e x * ψ x ^ 2 ≤ (∑ i, ∑ k, ∫ (x : X), (fderiv ℝ ψ x) (ee i k) ^ 2 / 2) + 4083.2
  exact ⟨a,by linarith⟩
end
lemma away (r:Space) : ∀ᵐ x:X,∀ i,0<‖x i-r‖ := by
  refine ae_all_iff.2 fun i=>?_
  filter_upwards [Measure.ae_eval_ne (fun _:Fin 29=>(volume:Measure Space)) i r] with x h
  simpa [sub_eq_zero] using h
lemma low {ψ} (h:M.IsState ψ) : -4029.61 ≤ M.energy ψ := by
  unfold Particles.energy
  --> ⊢ -4029.61 ≤ ∫ (x : Fin 29 → Space), kinetic M.mass ψ x + M.potential x * ψ x ^ 2
  by_cases I:Integrable fun x=>kinetic M.mass ψ x+M.potential x*ψ x^2
  swap
  --> I : ¬Integrable (fun x => kinetic M.mass ψ x + M.potential x * ψ x ^ 2) volume
  · rw [integral_undef I];/-> ⊢ -4029.61 ≤ 0 -/ norm_num
  --> I : Integrable (fun x => kinetic M.mass ψ x + M.potential x * ψ x ^ 2) volume
  have v:Integrable fun x=>M.potential x*ψ x^2:=(integrable_add_iff_integrable_right' (ki h)).1 I
  have w:=wi h (continuous_const (y:=208/3.881))
  --> w : Integrable (fun x => 208 / 3.881 * ψ x ^ 2) volume
  let g:=fun x=>208/3.881*ψ x^2-M.potential x*ψ x^2
  have G:Integrable g:=w.sub v
  have P:∀ᶠ e:ℝ in 𝓝[>] 0,0<e:=self_mem_nhdsWithin
  have T:Tendsto (fun e=>∫ x,min (aa e x*ψ x^2) (g x)) (𝓝[>] 0) (𝓝 (∫ x,g x)):=by
    refine tendsto_integral_filter_of_dominated_convergence _ (P.mono fun e he=>((reg he h).1.inf G).1) (.of_forall fun e=>.of_forall fun x=>?_) G.abs ?_
    --> e : ℝ;  x : X  ⊢ ‖min (aa e x * ψ x ^ 2) (g x)‖ ≤ |g x|
    · have:0 ≤ aa e x*ψ x^2:=by unfold aa ss;/-> ⊢ 0 ≤ (∑ i, (16 / √(∑ k, (x i - R 1.74).ofLp k ^ 2 + e) + 13 / √(∑ k, (x i - R (-2.141)).ofLp k ^ 2 + e))) * ψ x ^ 2 -/ positivity
      exact abs_le.2 ⟨le_min (by linarith [abs_nonneg (g x)]) (neg_abs_le _),(min_le_right _ _).trans (le_abs_self _)⟩
    --> ⊢ ∀ᵐ (a : X), Tendsto (fun n => min (aa n a * ψ a ^ 2) (g a)) (𝓝[>] 0) (𝓝 (g a))
    filter_upwards [away (R 1.74),away (R (-2.141))] with x a b
    --> x : X;  a : ∀ (i : Fin 29), 0 < ‖x i - R 1.74‖;  b : ∀ (i : Fin 29), 0 < ‖x i - R (-2.141)‖
    --> ⊢ Tendsto (fun n => min (aa n x * ψ x ^ 2) (g x)) (𝓝[>] 0) (𝓝 (g x))
    have s (y):Tendsto (fun e=>ss e y) (𝓝[>] 0) (𝓝 ‖y‖):=
      (Continuous.tendsto' (by unfold ss;fun_prop) 0 _ (by simp [ss,nr])).mono_left nhdsWithin_le_nhds
    have t:Tendsto (fun e=>aa e x) (𝓝[>] 0) (𝓝 (∑ i,att (x i))):=tendsto_finset_sum _ fun i _=>(tendsto_const_nhds.div (s _) (a i).ne').add (tendsto_const_nhds.div (s _) (b i).ne')
    have u:=(t.mul_const (ψ x^2)).min (tendsto_const_nhds (x:=g x))
    --> u : Tendsto (fun b => min (aa b x * ψ x ^ 2) (g x)) (𝓝[>] 0) (𝓝 (min ((∑ i, att (x i)) * ψ x ^ 2) (g x)))
    rwa [min_eq_right] at u
    --> ⊢ g x ≤ (∑ i, att (x i)) * ψ x ^ 2
    have:0 ≤ (∑ i,∑ j∈Finset.Iio i,1/‖x i-x j‖)*ψ x^2:=by positivity
    simp only [g,Vp];/-> ⊢ 208 / 3.881 * ψ x ^ 2 - (∑ i, ∑ j < i, 1 / ‖x i - x j‖ - ∑ i, att (x i) + 208 / 3.881) * ψ x ^ 2 ≤ (∑ i, att (x i)) * ψ x ^ 2 -/ linarith
  have q:=le_of_tendsto T (P.mono fun e he=>(integral_mono ((reg he h).1.inf G) (reg he h).1 inf_le_left).trans (reg he h).2)
  --> q : ∫ (x : Fin 29 → Space), g x ≤ (∫ (x : Fin 29 → Space), kinetic M.mass ψ x) + 4083.2
  rw [integral_sub w v,integral_const_mul,h.2.2.2] at q
  --> q : 208 / 3.881 * 1 - ∫ (a : X), M.potential a * ψ a ^ 2 ≤ (∫ (x : Fin 29 → Space), kinetic M.mass ψ x) + 4083.2
  rw [integral_add (ki h) v];norm_num at q ⊢;/-> q : 208000 / 3881 ≤ (∫ (x : Fin 29 → Space), kinetic M.mass ψ x) + 20416 / 5 + ∫ (a : X), M.potential a * ψ a ^ 2  ⊢ -(402961 / 100) ≤ (∫ (a : Fin 29 → Space), kinetic M.mass ψ a) + ∫ (a : Fin 29 → Space), M.potential a * ψ a ^ 2 -/ linarith

lemma bump : ∃ b d:ℝ → ℝ,ContDiff ℝ (⊤:ℕ∞) b ∧ Continuous d ∧ (∀ x,HasDerivAt b (d x) x) ∧ (∀ x,1 ≤ |x| → b x=0∧d x=0) ∧ ∫ x,d x^2<2.501*∫ x,b x^2 := by
  let S:=Real.smoothTransition
  have c:ContDiff ℝ (⊤:ℕ∞) S:=Real.smoothTransition.contDiff
  have c0:=c.continuous
  --> c0 : Continuous S
  have c1:=c.continuous_deriv (by simp)
  --> c1 : Continuous (deriv S)
  have s0 (t) (h:t ≤ 0):S t=0:=Real.smoothTransition.zero_of_nonpos h
  have s1 (t) (h:1<t):S t=1:=Real.smoothTransition.one_of_one_le h.le
  let Q:=fun t=>S t+t*deriv S t
  have q0 (t) (h:t ≤ 0):Q t=0:=by
    rcases h.eq_or_lt with a|a
    --> a : t = 0
    · simp [Q,a,s0]
    --> a : t < 0
    have:S=ᶠ[𝓝 t] fun _=>0:=(eventually_le_nhds a).mono s0
    --> this : S =ᶠ[𝓝 t] fun x => 0
    simp [Q,this.deriv_eq,s0 t h]
  have q1 (t) (h:1<t):Q t=1:=by
    have:S=ᶠ[𝓝 t] fun _=>1:=(eventually_gt_nhds h).mono s1
    --> this : S =ᶠ[𝓝 t] fun x => 1
    simp [Q,this.deriv_eq,s1 t h]
  have o (n:ℕ) (x:ℝ) (h:1 ≤ |x|):n*(1-x^2) ≤ 0:=mul_nonpos_of_nonneg_of_nonpos (by positivity) (by nlinarith [sq_abs x])
  have L (W p:ℝ → ℝ) (w:Continuous W) (hp:Continuous p) (a:∀ t ≤ 0,W t=0) (b:∀ t,1<t → W t=1):Tendsto (fun n:ℕ=>∫ x,(p x*W (n*(1-x^2)))^2) atTop (𝓝 (∫ x in (-1)..1,p x^2)):=by
    obtain ⟨C,H⟩:=(isCompact_Icc (a:=(0:ℝ)) (b:=1)).exists_bound_of_continuousOn (w.pow 2).continuousOn
    --> C : ℝ;  H : ∀ x ∈ Set.Icc 0 1, ‖(W ^ 2) x‖ ≤ C
    have B (t):W t^2 ≤ max C 1:=by
      by_cases u:t ≤ 0
      --> u : t ≤ 0
      · simp [a t u]
      --> u : ¬t ≤ 0
      by_cases v:1<t
      --> v : 1 < t
      · simp [b t v]
      --> v : ¬1 < t
      exact le_max_of_le_left ((le_abs_self _).trans (H t ⟨by linarith,by linarith⟩))
    have E (n:ℕ):∫ x in Set.Ioo (-1) 1,(p x*W (n*(1-x^2)))^2=∫ x,(p x*W (n*(1-x^2)))^2:=
      setIntegral_eq_integral_of_forall_compl_eq_zero fun x h=>by simp [a _ (o n x (not_lt.1 fun k=>h (abs_lt.1 k)))]
    refine Tendsto.congr E ?_
    --> ⊢ Tendsto (fun x => ∫ (x_1 : ℝ) in Set.Ioo (-1) 1, (p x_1 * W (↑x * (1 - x_1 ^ 2))) ^ 2) atTop (𝓝 (∫ (x : ℝ) in -1..1, p x ^ 2))
    rw [intervalIntegral.integral_of_le (by norm_num),integral_Ioc_eq_integral_Ioo]
    --> ⊢ Tendsto … atTop (𝓝 (∫ (t : ℝ) in Set.Ioo (-1) 1, p t ^ 2 ∂volume))
    refine tendsto_integral_of_dominated_convergence (fun x=>p x^2*max C 1) (fun n=>Continuous.aestronglyMeasurable (by fun_prop)) ((Continuous.integrableOn_Icc (by fun_prop)).mono_set Set.Ioo_subset_Icc_self) (fun n=>.of_forall fun x=>?_) ?_
    --> n : ℕ;  x : ℝ  ⊢ ‖(p x * W (↑n * (1 - x ^ 2))) ^ 2‖ ≤ p x ^ 2 * max C 1
    · rw [Real.norm_of_nonneg (sq_nonneg _),mul_pow];/-> ⊢ p x ^ 2 * W (↑n * (1 - x ^ 2)) ^ 2 ≤ p x ^ 2 * max C 1 -/ grw [B]
    --> ⊢ ∀ᵐ (a : ℝ) ∂volume.restrict (Set.Ioo (-1) 1), Tendsto (fun n => (p a * W (↑n * (1 - a ^ 2))) ^ 2) atTop (𝓝 (p a ^ 2))
    filter_upwards [ae_restrict_mem measurableSet_Ioo] with x h
    --> x : ℝ;  h : x ∈ Set.Ioo (-1) 1
    --> ⊢ Tendsto (fun n => (p x * W (↑n * (1 - x ^ 2))) ^ 2) atTop (𝓝 (p x ^ 2))
    refine tendsto_const_nhds.congr' ?_
    --> ⊢ (fun x_1 => p x ^ 2) =ᶠ[atTop] fun n => (p x * W (↑n * (1 - x ^ 2))) ^ 2
    filter_upwards [(tendsto_natCast_atTop_atTop.atTop_mul_const (show 0<1-x^2 by nlinarith [h.1,h.2])).eventually_gt_atTop 1] with n h
    --> n : ℕ;  h : 1 < ↑n * (1 - x ^ 2)  ⊢ p x ^ 2 = (p x * W (↑n * (1 - x ^ 2))) ^ 2
    simp [b _ h]
  obtain ⟨n,h⟩:=((L Q (fun x=> -2*x) (by fun_prop) (by fun_prop) q0 q1).eventually_lt ((L S (fun x=>1-x^2) c0 (by fun_prop) s0 s1).const_mul 2.501) (by
    --> ⊢ ∫ (x : ℝ) in -1..1, (-2 * x) ^ 2 < 2.501 * ∫ (x : ℝ) in -1..1, (1 - x ^ 2) ^ 2
    simp only [sub_sq,mul_pow,←pow_mul]
    --> ⊢ ∫ (x : ℝ) in -1..1, (-2) ^ 2 * x ^ 2 < 2.501 * ∫ (x : ℝ) in -1..1, 1 ^ 2 - 2 * 1 * x ^ 2 + x ^ (2 * 2)
    rw [intervalIntegral.integral_add,intervalIntegral.integral_sub]
    --> ⊢ … < 2.501 * (((∫ (x : ℝ) in -1..1, 1 ^ 2) - ∫ (x : ℝ) in -1..1, 2 * 1 * x ^ 2) + ∫ (x : ℝ) in -1..1, x ^ (2 * 2))
    · norm_num [intervalIntegral.integral_const_mul,integral_pow]
    --> ⊢ IntervalIntegrable (fun x => 1 ^ 2) volume (-1) 1
    all_goals exact Continuous.intervalIntegrable (by fun_prop) _ _)).exists
  --> n : ℕ
  --> h : ∫ (x : ℝ), (-2 * x * Q (↑n * (1 - x ^ 2))) ^ 2 < 2.501 * ∫ (x : ℝ), ((1 - x ^ 2) * S (↑n * (1 - x ^ 2))) ^ 2
  refine ⟨_,_,?_,?_,fun x=>?_,fun x a=>?_,h⟩
  --> ⊢ ContDiff ℝ ↑⊤ fun x => (1 - x ^ 2) * S (↑n * (1 - x ^ 2))
  · fun_prop
  --> ⊢ Continuous fun x => -2 * x * Q (↑n * (1 - x ^ 2))
  · fun_prop
  --> x : ℝ  ⊢ HasDerivAt (fun x => (1 - x ^ 2) * S (↑n * (1 - x ^ 2))) (-2 * x * Q (↑n * (1 - x ^ 2))) x
  · have p:=(hasDerivAt_pow 2 x).const_sub 1
    --> p : HasDerivAt (fun x => 1 - x ^ 2) (-(↑2 * x ^ (2 - 1))) x
    refine (p.mul ((c.differentiable (by simp) _).hasDerivAt.comp x (p.const_mul (n:ℝ)))).congr_deriv ?_
    --> ⊢ -(↑2 * x ^ (2 - 1)) * (S ∘ fun y => ↑n * (1 - y ^ 2)) x + (1 - x ^ 2) * (deriv S (↑n * (1 - x ^ 2)) * (↑n * -(↑2 * x ^ (2 - 1)))) = -2 * x * Q (↑n * (1 - x ^ 2))
    simp [Q];/-> ⊢ -(2 * x * S (↑n * (1 - x ^ 2))) + -((1 - x ^ 2) * (deriv S (↑n * (1 - x ^ 2)) * (↑n * (2 * x)))) = -(2 * x * (S (↑n * (1 - x ^ 2)) + ↑n * (1 - x ^ 2) * deriv S (↑n * (1 - x ^ 2)))) -/ ring
  --> x : ℝ;  a : 1 ≤ |x|  ⊢ (1 - x ^ 2) * S (↑n * (1 - x ^ 2)) = 0 ∧ -2 * x * Q (↑n * (1 - x ^ 2)) = 0
  · simp [s0 _ (o n x a),q0 _ (o n x a)]
lemma bump2 (c h:ℝ) (p:0<h) : ∃ b d:ℝ → ℝ,ContDiff ℝ (⊤:ℕ∞) b ∧ Continuous d ∧ (∀ x,HasDerivAt b (d x) x) ∧ (∀ x,h < |x-c| → b x=0∧d x=0) ∧ ∫ x,b x^2=1 ∧ ∫ x,d x^2 ≤ 2.501/h^2 := by
  obtain ⟨b,d,B,D,H,Z,I⟩:=bump
  --> b d : ℝ → ℝ;  B : ContDiff ℝ (↑⊤) b;  D : Continuous d;  H : ∀ (x : ℝ), HasDerivAt b (d x) x
  --> Z : ∀ (x : ℝ), 1 ≤ |x| → b x = 0 ∧ d x = 0;  I : ∫ (x : ℝ), d x ^ 2 < 2.501 * ∫ (x : ℝ), b x ^ 2
  have:0 ≤ ∫ x,d x^2:=by positivity
  have n:0<∫ x,b x^2:=by linarith
  let a:=√(h*∫ x,b x^2)
  have A:a^2=h*∫ x,b x^2:=Real.sq_sqrt (by positivity)
  have E (f:ℝ → ℝ):∫ x,f ((x-c)/h)^2=h*∫ x,f x^2:=by
    rw [integral_sub_right_eq_self (fun x=>f (x/h)^2),Measure.integral_comp_div (fun x=>f x^2),abs_of_pos p];/-> ⊢ h • ∫ (y : ℝ), f y ^ 2 = h * ∫ (x : ℝ), f x ^ 2 -/ rfl
  refine ⟨fun x=>b ((x-c)/h)/a,fun x=>d ((x-c)/h)/h/a,by fun_prop,by fun_prop,fun x=>?_,fun x q=>?_,?_,?_⟩
  --> x : ℝ  ⊢ HasDerivAt (fun x => b ((x - c) / h) / a) ((fun x => d ((x - c) / h) / h / a) x) x
  · exact (((H _).comp x (((hasDerivAt_id' x).sub_const c).div_const h)).div_const a).congr_deriv (by ring)
  --> x : ℝ;  q : h < |x - c|
  --> ⊢ (fun x => b ((x - c) / h) / a) x = 0 ∧ (fun x => d ((x - c) / h) / h / a) x = 0
  · simp [Z ((x-c)/h) (by rw [abs_div,abs_of_pos p,one_le_div p];/-> ⊢ h ≤ |x - c| -/ exact q.le)]
  --> ⊢ ∫ (x : ℝ), (fun x => b ((x - c) / h) / a) x ^ 2 = 1
  · simp only [div_pow,integral_div,E,A];/-> ⊢ (h * ∫ (x : ℝ), b x ^ 2) / (h * ∫ (x : ℝ), b x ^ 2) = 1 -/ field_simp
  --> ⊢ ∫ (x : ℝ), (fun x => d ((x - c) / h) / h / a) x ^ 2 ≤ 2.501 / h ^ 2
  · simp only [div_pow,integral_div,E,A];field_simp;/-> ⊢ ∫ (x : ℝ), d x ^ 2 ≤ (∫ (x : ℝ), b x ^ 2) * 2.501 -/ linarith
open Numerics
abbrev PP := Equiv.Perm (Fin 29)
def Bx (i:Fin 29) (y:Space) := ∀ k:Fin 3,|y k-c i k| ≤ h i k
lemma gp {i j y z} (a:Bx i y) (b:Bx j z) : gap i j ≤ ‖y-z‖ := by
  rw [nr,gap,Finset.sum_range]
  --> ⊢ √(∑ i_1, max 0 (|c ↑i ↑i_1 - c ↑j ↑i_1| - h ↑i ↑i_1 - h ↑j ↑i_1) ^ 2) ≤ √(∑ k, (y - z).ofLp k ^ 2)
  refine Real.sqrt_le_sqrt (Finset.sum_le_sum fun k _=>?_)
  --> k : Fin 3;  x✝ : k ∈ Finset.univ
  --> ⊢ max 0 (|c ↑i ↑k - c ↑j ↑k| - h ↑i ↑k - h ↑j ↑k) ^ 2 ≤ (y - z).ofLp k ^ 2
  rw [←sq_abs ((y-z) k)]
  --> ⊢ max 0 (|c ↑i ↑k - c ↑j ↑k| - h ↑i ↑k - h ↑j ↑k) ^ 2 ≤ |(y - z).ofLp k| ^ 2
  refine pow_le_pow_left₀ (by simp) (max_le (by simp) ?_) 2
  --> ⊢ |c ↑i ↑k - c ↑j ↑k| - h ↑i ↑k - h ↑j ↑k ≤ |(y - z).ofLp k|
  have:=a k;have:=b k
  --> this✝ : |y.ofLp k - c ↑i ↑k| ≤ h ↑i ↑k;  this : |z.ofLp k - c ↑j ↑k| ≤ h ↑j ↑k
  simp only [PiLp.sub_apply];/-> ⊢ |c ↑i ↑k - c ↑j ↑k| - h ↑i ↑k - h ↑j ↑k ≤ |y.ofLp k - z.ofLp k| -/ linarith [a k,b k,abs_sub_le (c i k) (y k) (c j k),abs_sub_le (y k) (z k) (c j k),abs_sub_comm (y k) (c i k)]
lemma fr {i y} (a:Bx i y) (z) : ‖y-R z‖ ≤ far i z := by
  rw [nr,far,Finset.sum_range]
  --> ⊢ √(∑ k, (y - R z).ofLp k ^ 2) ≤ √(∑ i_1, (|c ↑i ↑i_1 - if ↑i_1 = 2 then z else 0| + h ↑i ↑i_1) ^ 2)
  refine Real.sqrt_le_sqrt (Finset.sum_le_sum fun k _=>?_)
  --> k : Fin 3;  x✝ : k ∈ Finset.univ
  --> ⊢ (y - R z).ofLp k ^ 2 ≤ (|c ↑i ↑k - if ↑k = 2 then z else 0| + h ↑i ↑k) ^ 2
  rw [←sq_abs ((y-R z) k)]
  --> ⊢ |(y - R z).ofLp k| ^ 2 ≤ (|c ↑i ↑k - if ↑k = 2 then z else 0| + h ↑i ↑k) ^ 2
  refine pow_le_pow_left₀ (abs_nonneg _) ?_ 2
  --> ⊢ |(y - R z).ofLp k| ≤ |c ↑i ↑k - if ↑k = 2 then z else 0| + h ↑i ↑k
  have e:R z k=if k.val=2 then z else 0:=by fin_cases k <;> simp [R]
  have:=a k
  --> this : |y.ofLp k - c ↑i ↑k| ≤ h ↑i ↑k
  simp only [PiLp.sub_apply,e];/-> ⊢ |y.ofLp k - if ↑k = 2 then z else 0| ≤ |c ↑i ↑k - if ↑k = 2 then z else 0| + h ↑i ↑k -/ linarith [abs_sub_le (y k) (c i k) (if k.val=2 then z else 0)]
lemma cp {f:X → ℝ} (a:∀ x,f x≠0 → ∃ σ:PP,∀ i,Bx (σ i) (x i)) : HasCompactSupport f := by
  refine HasCompactSupport.intro (isCompact_iUnion fun σ:PP=>isCompact_univ_pi fun i=>isCompact_closedBall (R 0) (far (σ i) 0)) fun x n=>?_
  --> x : X;  n : x ∉ ⋃ i, Set.univ.pi fun i_1 => Metric.closedBall (R 0) (far (↑(i i_1)) 0)  ⊢ f x = 0
  by_contra q
  --> q : ¬f x = 0  ⊢ False
  obtain ⟨σ,b⟩:=a x q
  --> σ : PP;  b : ∀ (i : Fin 29), Bx (σ i) (x i)
  exact n (Set.mem_iUnion.2 ⟨σ,fun i _=>mem_closedBall_iff_norm.2 (fr (b i) 0)⟩)
def sg (σ:PP) : ℝ := (Equiv.Perm.sign σ:ℤ)
lemma sqs {ι} [Fintype ι] (f:ι → ℝ) (a:∀ i j,f i≠0 → f j≠0 → j=i) : (∑ i,f i)^2=∑ i,f i^2 := by
  simp only [sq,Finset.sum_mul_sum]
  refine Finset.sum_congr rfl fun i _=>Fintype.sum_eq_single i fun j n=>?_
  by_contra q
  exact n (a i j (left_ne_zero_of_mul q) (right_ne_zero_of_mul q))
lemma half (x:X) : ∑ i,∑ j∈Finset.Iio i,1/‖x i-x j‖=∑ i,(∑ j,1/‖x i-x j‖)/2 := by
  let f (i j):ℝ:=if j < i then 1/‖x i-x j‖ else 0
  have a (i):∑ j∈Finset.Iio i,1/‖x i-x j‖=∑ j,f i j:=by rw [←Finset.sum_filter];congr 1;ext;/-> ⊢ a✝ ∈ Finset.Iio i ↔ a✝ ∈ {a | a < i} -/ simp
  have b (i j):1/‖x i-x j‖=f i j+f j i:=by
    rcases lt_trichotomy i j with q|q|q
    --> q : i < j
    · simp [f,q,q.not_gt,norm_sub_rev]
    --> q : i = j
    · simp [f,q]
    --> q : j < i
    · simp [f,q,q.not_gt]
  simp only [a]
  --> ⊢ ∑ x, ∑ j, f x j = ∑ i, (∑ j, 1 / ‖x i - x j‖) / 2
  simp only [b,←Finset.sum_div,Finset.sum_add_distrib]
  --> ⊢ ∑ x, ∑ j, f x j = (∑ x, ∑ j, f x j + ∑ x, ∑ x_1, f x_1 x) / 2
  rw [Finset.sum_comm (f:=fun i j=>f j i)];/-> ⊢ ∑ x, ∑ j, f x j = (∑ x, ∑ j, f x j + ∑ y, ∑ x, f y x) / 2 -/ ring
section
variable [fp:Fintype PP]
def SL (u:PP → Fin 29 → Fin 3 → ℝ → ℝ) (x:X) := ∑ σ,sg σ*∏ p:Fin 29×Fin 3,u σ p.1 p.2 (x p.1 p.2)
lemma sl (G:∀ i j:Fin 29,i≠j → 0<gap i j) (u:PP → Fin 29 → Fin 3 → ℝ → ℝ) (C:∀ σ i k,Continuous (u σ i k)) (Z:∀ (σ:PP) i (k:Fin 3) t,h (σ i) k < |t-c (σ i) k| → u σ i k t=0) :
    (∀ x,SL u x≠0 → ∃ σ:PP,∀ i,Bx (σ i) (x i)) ∧ ∫ x,SL u x^2=∑ σ,∏ p:Fin 29×Fin 3,∫ t,u σ p.1 p.2 t^2 := by
  let f (σ) (x:X):=sg σ*∏ p:Fin 29×Fin 3,u σ p.1 p.2 (x p.1 p.2)
  have a (σ x) (n:f σ x≠0) (i):Bx (σ i) (x i):=fun k=>not_lt.1 fun q=>n (mul_eq_zero_of_right _ (Finset.prod_eq_zero (Finset.mem_univ (i,k)) (Z _ _ _ _ q)))
  refine ⟨fun x n=>?_,?_⟩
  --> x : X;  n : SL u x ≠ 0  ⊢ ∃ σ, ∀ (i : Fin 29), Bx (σ i) (x i)
  · obtain ⟨σ,_,q⟩:=Finset.exists_ne_zero_of_sum_ne_zero n
    --> σ : PP;  left✝ : σ ∈ Finset.univ;  q : sg σ * ∏ p, u σ p.1 p.2 ((x p.1).ofLp p.2) ≠ 0
    exact ⟨σ,a σ x q⟩
  --> ⊢ ∫ (x : X), SL u x ^ 2 = ∑ σ, ∏ p, ∫ (t : ℝ), u σ p.1 p.2 t ^ 2
  have b (x):SL u x^2=∑ σ,f σ x^2:=sqs _ fun σ τ p q=>Equiv.ext fun i=>by
    --> x : X;  σ τ : PP;  p : sg σ * ∏ p, u σ p.1 p.2 ((x p.1).ofLp p.2) ≠ 0
    --> q : sg τ * ∏ p, u τ p.1 p.2 ((x p.1).ofLp p.2) ≠ 0;  i : Fin 29  ⊢ τ i = σ i
    by_contra n
    --> n : ¬τ i = σ i  ⊢ False
    simpa using (G _ _ n).trans_le (gp (a τ x q i) (a σ x p i))
  simp only [b]
  --> ⊢ ∫ (x : X), ∑ σ, f σ x ^ 2 = ∑ σ, ∏ p, ∫ (t : ℝ), u σ p.1 p.2 t ^ 2
  rw [integral_finset_sum _ fun σ _=>ci (cp fun x n=>⟨σ,a σ x n⟩) (by unfold f;fun_prop) (by intro x q;/-> σ : PP;  x✝ : σ ∈ Finset.univ;  x : X;  q : f σ x = 0  ⊢ f σ x ^ 2 = 0 -/ simp [q])]
  --> ⊢ ∑ i, ∫ (a : X), f i a ^ 2 = ∑ σ, ∏ p, ∫ (t : ℝ), u σ p.1 p.2 t ^ 2
  refine Finset.sum_congr rfl fun σ _=>?_
  --> σ : PP;  x✝ : σ ∈ Finset.univ  ⊢ ∫ (a : X), f σ a ^ 2 = ∏ p, ∫ (t : ℝ), u σ p.1 p.2 t ^ 2
  have s:sg σ^2=1:=by rcases Int.units_eq_one_or (Equiv.Perm.sign σ) with q|q <;> simp [sg,q]
  simp only [f,mul_pow,s,one_mul,←Finset.prod_pow,Fintype.prod_prod_type]
  --> ⊢ ∫ (a : X), ∏ x, ∏ x_1, u σ x x_1 ((a x).ofLp x_1) ^ 2 = ∏ x, ∏ x_1, ∫ (t : ℝ), u σ x x_1 t ^ 2
  rw [integral_fintype_prod_volume_eq_prod (fun i (y:Space)=>∏ k,u σ i k (y k)^2)]
  --> ⊢ ∏ i, ∫ (x : Space), ∏ k, u σ i k (x.ofLp k) ^ 2 = ∏ x, ∏ x_1, ∫ (t : ℝ), u σ x x_1 t ^ 2
  refine Finset.prod_congr rfl fun i _=>?_
  --> i : Fin 29;  x✝ : i ∈ Finset.univ
  --> ⊢ ∫ (x : Space), ∏ k, u σ i k (x.ofLp k) ^ 2 = ∏ x, ∫ (t : ℝ), u σ i x t ^ 2
  rw [←integral_fintype_prod_volume_eq_prod (fun k t=>u σ i k t^2)]
  --> ⊢ ∫ (x : Space), ∏ k, u σ i k (x.ofLp k) ^ 2 = ∫ (x : Fin 3 → ℝ), ∏ i_1, u σ i i_1 (x i_1) ^ 2
  exact (EuclideanSpace.volume_preserving_symm_measurableEquiv_toLp (Fin 3)).integral_comp' (fun y=>∏ k,u σ i k (y k)^2)
lemma trial (H:∀ (i:Fin 29) (k:Fin 3),0<h i k) (G:∀ i j:Fin 29,i≠j → 0<gap i j) (W:∀ i y,Bx i y → y∈region) :
    ∃ ψ,M.IsState ψ ∧ (∀ x,ψ x≠0 → ∃ σ:PP,∀ i,Bx (σ i) (x i)) ∧ ∫ x,kinetic M.mass ψ x ≤ ∑ i:Fin 29,∑ k:Fin 3,2.501/h i k^2/2 := by
  choose b d B D E Z N K using fun (i:Fin 29) (k:Fin 3)=>bump2 (c i k) _ (H i k)
  --> b d : Fin 29 → Fin 3 → ℝ → ℝ;  B : ∀ (i : Fin 29) (k : Fin 3), ContDiff ℝ (↑⊤) (b i k)
  --> D : ∀ (i : Fin 29) (k : Fin 3), Continuous (d i k)
  --> E : ∀ (i : Fin 29) (k : Fin 3) (x : ℝ), HasDerivAt (b i k) (d i k x) x
  --> Z : ∀ (i : Fin 29) (k : Fin 3) (x : ℝ), h ↑i ↑k < |x - c ↑i ↑k| → b i k x = 0 ∧ d i k x = 0
  --> N : ∀ (i : Fin 29) (k : Fin 3), ∫ (x : ℝ), b i k x ^ 2 = 1
  --> K : ∀ (i : Fin 29) (k : Fin 3), ∫ (x : ℝ), d i k x ^ 2 ≤ 2.501 / h ↑i ↑k ^ 2
  let u (σ:PP) (i k):=b (σ i) k
  let v (p:Fin 29×Fin 3) (σ:PP) (i k):=if (i,k)=p then d (σ i) k else b (σ i) k
  obtain ⟨S,I⟩:=sl G u (fun _ _ _=>(B _ _).continuous) fun _ _ _ _ q=>(Z _ _ _ q).1
  --> S : ∀ (x : X), SL u x ≠ 0 → ∃ σ, ∀ (i : Fin 29), Bx (σ i) (x i)
  --> I : ∫ (x : X), SL u x ^ 2 = ∑ σ, ∏ p, ∫ (t : ℝ), u σ p.1 p.2 t ^ 2
  have J (p):∫ x,SL (v p) x^2=∑ σ:PP,∫ t,d (σ p.1) p.2 t^2:=by
    rw [(sl G (v p) (by intro σ i k;unfold v;split;exact D _ _;exact (B _ _).continuous) (by intro σ i k t q;unfold v;split <;> simp [Z _ _ _ q])).2]
    --> ⊢ ∑ σ, ∏ p_1, ∫ (t : ℝ), v p σ p_1.1 p_1.2 t ^ 2 = ∑ σ, ∫ (t : ℝ), d (σ p.1) p.2 t ^ 2
    refine Finset.sum_congr rfl fun σ _=>?_
    --> σ : PP;  x✝ : σ ∈ Finset.univ
    --> ⊢ ∏ p_1, ∫ (t : ℝ), v p σ p_1.1 p_1.2 t ^ 2 = ∫ (t : ℝ), d (σ p.1) p.2 t ^ 2
    rw [Fintype.prod_eq_single p fun q n=>by simp [v,n,N]];/-> ⊢ ∫ (t : ℝ), v p σ p.1 p.2 t ^ 2 = ∫ (t : ℝ), d (σ p.1) p.2 t ^ 2 -/ simp [v]
  have n:(0:ℝ)<Fintype.card PP:=Nat.cast_pos.2 Fintype.card_pos
  obtain ⟨a,A⟩:∃ a:ℝ,a^2=Fintype.card PP:=⟨_,Real.sq_sqrt n.le⟩
  let ψ:=fun x=>SL u x/a
  have C:ContDiff ℝ (⊤:ℕ∞) ψ:=(ContDiff.sum fun σ _=>contDiff_const.mul (contDiff_prod fun p _=>(B _ _).comp (by fun_prop))).div_const a
  have T (x) (q:ψ x≠0):=S x (div_ne_zero_iff.1 q).1
  --> T : ∀ (x : X), ψ x ≠ 0 → ∃ σ, ∀ (i : Fin 29), Bx (σ i) (x i)
  have st:M.IsState ψ:=by
    refine ⟨C,cp T,⟨fun i j q _ x=>?_,fun x q i=>(T x q).elim fun σ r=>W _ _ (r i)⟩,?_⟩
    --> i j : Fin 29;  q : i ≠ j;  x✝ : ↑i < 15 ↔ ↑j < 15;  x : Fin 29 → Space
    --> ⊢ ψ (x ∘ ⇑(Equiv.swap i j)) = -ψ x
    · simp only [ψ,SL,←neg_div,←Finset.sum_neg_distrib,Fintype.prod_prod_type]
      --> ⊢ (∑ x_1, sg x_1 * ∏ x_2, ∏ x_3, u x_1 x_2 x_3 (((x ∘ ⇑(Equiv.swap i j)) x_2).ofLp x_3)) / a = (∑ x_1, -(sg x_1 * ∏ x_2, ∏ x_3, u x_1 x_2 x_3 ((x x_2).ofLp x_3))) / a
      refine congrArg (·/a) (Fintype.sum_equiv (Equiv.mulRight (Equiv.swap i j)) _ _ fun σ=>?_)
      --> σ : Equiv.Perm (Fin 29)
      --> ⊢ sg σ * ∏ x_1, ∏ x_2, u σ x_1 x_2 (((x ∘ ⇑(Equiv.swap i j)) x_1).ofLp x_2) = -(sg ((Equiv.mulRight (Equiv.swap i j)) σ) * ∏ x_1, ∏ x_2, u ((Equiv.mulRight (Equiv.swap i j)) σ) x_1 x_2 ((x x_1).ofLp x_2))
      rw [←Equiv.prod_comp (Equiv.swap i j)]
      --> ⊢ sg σ * ∏ i_1, ∏ x_1, u σ ((Equiv.swap i j) i_1) x_1 (((x ∘ ⇑(Equiv.swap i j)) ((Equiv.swap i j) i_1)).ofLp x_1) = …
      simp [sg,u,q]
    --> ⊢ ∫ (x : Fin 29 → Space), ψ x ^ 2 = 1
    · simp only [ψ,div_pow,integral_div,I,A];/-> ⊢ (∑ σ, ∏ p, ∫ (t : ℝ), u σ p.1 p.2 t ^ 2) / ↑(Fintype.card PP) = 1 -/ simp [u,N]
  have F (i k x):fderiv ℝ ψ x (ee i k)=SL (v (i,k)) x/a:=by
    refine (ln (C.differentiable (by simp)) x _).unique ((HasDerivAt.fun_sum fun σ _=>HasDerivAt.const_mul (sg σ) ?_).div_const a)
    --> σ : PP;  x✝ : σ ∈ Finset.univ
    --> ⊢ HasDerivAt (fun t => ∏ p, u σ p.1 p.2 (((x + t • ee i k) p.1).ofLp p.2)) (∏ p, v (i, k) σ p.1 p.2 ((x p.1).ofLp p.2)) 0
    have r (p:Fin 29×Fin 3):=(E (σ p.1) p.2 _).comp (0:ℝ) ((hasDerivAt_mul_const (ee i k p.1 p.2)).const_add (x p.1 p.2))
    --> r : ∀ (p : Fin 29 × Fin 3), HasDerivAt (b (σ p.1) p.2 ∘ fun x_1 => (x p.1).ofLp p.2 + x_1 * (ee i k p.1).ofLp p.2) (d (σ p.1) p.2 ((x p.1).ofLp p.2 + 0 * (ee i k p.1).ofLp p.2) * (ee i k p.1).ofLp p.2) 0
    refine (HasDerivAt.fun_finset_prod (u:=Finset.univ) fun p _=>r p).congr_deriv ?_
    --> ⊢ ∑ i_1, (∏ j ∈ Finset.univ.erase i_1, (b (σ j.1) j.2 ∘ fun x_1 => (x j.1).ofLp j.2 + x_1 * (ee i k j.1).ofLp j.2) 0) • (d (σ i_1.1) i_1.2 ((x i_1.1).ofLp i_1.2 + 0 * (ee i k i_1.1).ofLp i_1.2) * (ee i k i_1.1).ofLp i_1.2) = ∏ p, …
    rw [Fintype.sum_eq_single (i,k),←Finset.prod_erase_mul _ _ (Finset.mem_univ (i,k)),smul_eq_mul]
    --> ⊢ (∏ j ∈ Finset.univ.erase (i, k), …) * (d (σ (i, k).1) (i, k).2 ((x (i, k).1).ofLp (i, k).2 + 0 * (ee i k (i, k).1).ofLp (i, k).2) * (ee i k (i, k).1).ofLp (i, k).2) = (∏ x_1 ∈ Finset.univ.erase (i, k), v (i, k) σ x_1.1 x_1.2 ((x x_1.1).ofLp x_1.2)) * v (i, k) σ (i, k).1 (i, k).2 ((x (i, k).1).ofLp (i, k).2)
    · refine congrArg₂ _ (Finset.prod_congr rfl fun p q=>?_) (by simp [v,ee])
      --> p : Fin 29 × Fin 3;  q : p ∈ Finset.univ.erase (i, k)
      --> ⊢ (b (σ p.1) p.2 ∘ fun x_1 => (x p.1).ofLp p.2 + x_1 * (ee i k p.1).ofLp p.2) 0 = v (i, k) σ p.1 p.2 ((x p.1).ofLp p.2)
      simp [v,Finset.ne_of_mem_erase q]
    --> ⊢ ∀ (x_1 : Fin 29 × Fin 3), x_1 ≠ (i, k) → (∏ j ∈ Finset.univ.erase x_1, (b (σ j.1) j.2 ∘ fun x_2 => (x j.1).ofLp j.2 + x_2 * (ee i k j.1).ofLp j.2) 0) • (d (σ x_1.1) x_1.2 ((x x_1.1).ofLp x_1.2 + 0 * (ee i k x_1.1).ofLp x_1.2) * (ee i k x_1.1).ofLp x_1.2) = 0
    · rintro ⟨j,l⟩ q
      --> j : Fin 29;  l : Fin 3;  q : (j, l) ≠ (i, k)
      --> ⊢ (∏ j ∈ Finset.univ.erase (j, l), (b (σ j.1) j.2 ∘ fun x_1 => (x j.1).ofLp j.2 + x_1 * (ee i k j.1).ofLp j.2) 0) • (d (σ (j, l).1) (j, l).2 ((x (j, l).1).ofLp (j, l).2 + 0 * (ee i k (j, l).1).ofLp (j, l).2) * (ee i k (j, l).1).ofLp (j, l).2) = 0
      have:ee i k j l=0:=by
        clear * - q
        by_cases w:j=i <;> simp_all [ee]
      simp [this]
  refine ⟨ψ,st,T,?_⟩
  --> ⊢ ∫ (x : Fin 29 → Space), kinetic M.mass ψ x ≤ ∑ i, ∑ k, 2.501 / h ↑i ↑k ^ 2 / 2
  simp only [Kp,(ii fun i k=>di st (ee i k)).2]
  --> ⊢ ∑ i, ∑ k, ∫ (x : X), (fderiv ℝ ψ x) (ee i k) ^ 2 / 2 ≤ ∑ i, ∑ k, 2.501 / h ↑i ↑k ^ 2 / 2
  simp only [F,div_pow,integral_div,J,A,←Finset.sum_div]
  --> ⊢ (∑ i, ∑ i_1, ∑ x, ∫ (t : ℝ), d (x i) i_1 t ^ 2) / ↑(Fintype.card PP) / 2 ≤ (∑ i, ∑ i_1, 2.501 / h ↑i ↑i_1 ^ 2) / 2
  refine div_le_div_of_nonneg_right ?_ (by norm_num)
  --> ⊢ (∑ i, ∑ i_1, ∑ x, ∫ (t : ℝ), d (x i) i_1 t ^ 2) / ↑(Fintype.card PP) ≤ ∑ i, ∑ i_1, 2.501 / h ↑i ↑i_1 ^ 2
  rw [div_le_iff₀' n,Finset.sum_congr rfl fun i _=>Finset.sum_comm,Finset.sum_comm,←nsmul_eq_mul]
  --> ⊢ ∑ y, ∑ x, ∑ x_1, ∫ (t : ℝ), d (y x) x_1 t ^ 2 ≤ Fintype.card PP • ∑ i, ∑ i_1, 2.501 / h ↑i ↑i_1 ^ 2
  refine Finset.sum_le_card_nsmul _ _ _ fun σ _=>?_
  --> σ : PP;  x✝ : σ ∈ Finset.univ
  --> ⊢ ∑ x, ∑ x_1, ∫ (t : ℝ), d (σ x) x_1 t ^ 2 ≤ ∑ i, ∑ i_1, 2.501 / h ↑i ↑i_1 ^ 2
  rw [Equiv.sum_comp σ fun i=>∑ k,∫ t,d i k t^2]
  --> ⊢ ∑ i, ∑ k, ∫ (t : ℝ), d i k t ^ 2 ≤ ∑ i, ∑ i_1, 2.501 / h ↑i ↑i_1 ^ 2
  exact Finset.sum_le_sum fun i _=>Finset.sum_le_sum fun k _=>K i k
end
theorem main : Facts → Claim (-4029.61) ∧ ¬Claim (497.3) := by
  rintro ⟨H,G0,W,U⟩
  --> H : ∀ i < 29, ∀ k < 3, 0 < h i k;  G0 : ∀ i < 29, ∀ j < 29, i = j ∨ 0 < gap i j
  --> W : ∀ i < 29, ((|c i 0| + h i 0) / 2.6) ^ 2 + ((|c i 1| + h i 1) / 2.1) ^ 2 + ((|c i 2| + h i 2) / 5.8) ^ 2 < 1
  --> U : ∑ i ∈ Finset.range 29, ∑ k ∈ Finset.range 3, 2.501 / h i k ^ 2 / 2 + ∑ i ∈ Finset.range 29, pot i + 208 / 3.881 < 497.3 ∧ True
  have G (i j:Fin 29) (n:i≠j):0<gap i j:=by simpa [Fin.val_inj,n] using G0 i (by simp) j (by simp)
  obtain ⟨ψ,s,T,K⟩:=trial (fun i k=>by simpa using H i (by simp) k (by simp)) G (fun i y b=>by
    --> i : Fin 29;  y : Space;  b : Bx i y  ⊢ y ∈ region
    have a (k:Fin 3):y k^2 ≤ (|c i k|+h i k)^2:=by
      have q:=b k
      --> q : |y.ofLp k - c ↑i ↑k| ≤ h ↑i ↑k
      clear * - q
      apply sq_le_sq' <;> linarith [abs_le.1 q,le_abs_self (c i k),neg_abs_le (c i k)]
    have w:=W i (by simp)
    --> w : ((|c (↑i) 0| + h (↑i) 0) / 2.6) ^ 2 + ((|c (↑i) 1| + h (↑i) 1) / 2.1) ^ 2 + ((|c (↑i) 2| + h (↑i) 2) / 5.8) ^ 2 < 1
    simp only [region,Set.mem_setOf_eq,div_pow] at w ⊢
    --> w : (|c (↑i) 0| + h (↑i) 0) ^ 2 / 2.6 ^ 2 + (|c (↑i) 1| + h (↑i) 1) ^ 2 / 2.1 ^ 2 + (|c (↑i) 2| + h (↑i) 2) ^ 2 / 5.8 ^ 2 < 1
    --> ⊢ y.ofLp 0 ^ 2 / 2.6 ^ 2 + y.ofLp 1 ^ 2 / 2.1 ^ 2 + y.ofLp 2 ^ 2 / 5.8 ^ 2 < 1
    grw [a 0,a 1,a 2];/-> ⊢ (|c ↑i ↑0| + h ↑i ↑0) ^ 2 / 2.6 ^ 2 + (|c ↑i ↑1| + h ↑i ↑1) ^ 2 / 2.1 ^ 2 + (|c ↑i ↑2| + h ↑i ↑2) ^ 2 / 5.8 ^ 2 < 1 -/ simpa using w)
  --> ψ : (Fin 29 → Space) → ℝ;  s : M.IsState ψ
  --> T : ∀ (x : Fin 29 → Space), ψ x ≠ 0 → ∃ σ, ∀ (i : Fin 29), Bx (σ i) (x i)
  --> K : ∫ (x : Fin 29 → Space), kinetic M.mass ψ x ≤ ∑ i, ∑ k, 2.501 / h ↑i ↑k ^ 2 / 2
  have L:∀ e∈M.energy '' {ψ|M.IsState ψ},-4029.61 ≤ e:=by rintro _ ⟨f,a,rfl⟩;/-> f : (Fin 29 → Space) → ℝ;  a : f ∈ {ψ | M.IsState ψ}  ⊢ -4029.61 ≤ M.energy f -/ exact low a
  refine ⟨le_csInf ⟨_,ψ,s,rfl⟩ L,not_le.2 (lt_of_le_of_lt (csInf_le ⟨_,L⟩ ⟨ψ,s,rfl⟩) ?_)⟩
  --> ⊢ ((molecule 29 15 nuclei).confine region).energy ψ < 497.3
  change M.energy ψ < _
  --> ⊢ M.energy ψ < 497.3
  unfold Particles.energy
  --> ⊢ ∫ (x : Fin 29 → Space), kinetic M.mass ψ x + M.potential x * ψ x ^ 2 < 497.3
  by_cases I:Integrable fun x=>kinetic M.mass ψ x+M.potential x*ψ x^2
  swap
  --> I : ¬Integrable (fun x => kinetic M.mass ψ x + M.potential x * ψ x ^ 2) volume
  · rw [integral_undef I];/-> ⊢ 0 < 497.3 -/ norm_num
  --> I : Integrable (fun x => kinetic M.mass ψ x + M.potential x * ψ x ^ 2) volume
  have w:=wi s (continuous_const (y:=(∑ i:Fin 29,pot i)+208/3.881))
  --> w : Integrable (fun x => (∑ i, pot ↑i + 208 / 3.881) * ψ x ^ 2) volume
  have q:=integral_mono_ae I ((ki s).add w) (by
    --> ⊢ (fun x => …) ≤ᵐ[volume] (fun x => kinetic M.mass ψ x) + fun x => (∑ i, pot ↑i + 208 / 3.881) * ψ x ^ 2
    filter_upwards [away (R 1.74),away (R (-2.141))] with x a b
    --> x : Fin 29 → Space;  a : ∀ (i : Fin 29), 0 < ‖x i - R 1.74‖
    --> b : ∀ (i : Fin 29), 0 < ‖x i - R (-2.141)‖  ⊢ … ≤ ((fun x => kinetic M.mass ψ x) + …) x
    by_cases z:ψ x=0
    --> z : ψ x = 0
    · simp [z]
    --> z : ¬ψ x = 0
    obtain ⟨σ,B⟩:=T x z
    --> σ : PP;  B : ∀ (i : Fin 29), Bx (σ i) (x i)
    refine add_le_add le_rfl (mul_le_mul_of_nonneg_right ?_ (sq_nonneg _))
    --> ⊢ M.potential x ≤ ∑ i, pot ↑i + 208 / 3.881
    rw [Vp,half,←Finset.sum_sub_distrib,←Equiv.sum_comp σ fun i=>pot i]
    --> ⊢ ∑ x_1, ((∑ j, 1 / ‖x x_1 - x j‖) / 2 - att (x x_1)) + 208 / 3.881 ≤ ∑ i, pot ↑(σ i) + 208 / 3.881
    refine add_le_add (Finset.sum_le_sum fun i _=>?_) le_rfl
    --> i : Fin 29;  x✝ : i ∈ Finset.univ  ⊢ (∑ j, 1 / ‖x i - x j‖) / 2 - att (x i) ≤ pot ↑(σ i)
    rw [pot,Finset.sum_range,att]
    --> ⊢ (∑ j, 1 / ‖x i - x j‖) / 2 - (16 / ‖x i - R 1.74‖ + 13 / ‖x i - R (-2.141)‖) ≤ (∑ i_1, if ↑(σ i) = ↑i_1 then 0 else 1 / gap ↑(σ i) ↑i_1) / 2 - (16 / far (↑(σ i)) 1.74 + 13 / far (↑(σ i)) (-2.141))
    refine sub_le_sub (div_le_div_of_nonneg_right (Fintype.sum_equiv σ.symm _ (fun j=>1/‖x i-x j‖) (fun _=>rfl) ▸ Finset.sum_le_sum fun j _=>?_) (by norm_num)) (add_le_add (div_le_div_of_nonneg_left (by norm_num) (a i) (fr (B i) _)) (div_le_div_of_nonneg_left (by norm_num) (b i) (fr (B i) _)))
    --> j : Fin 29;  x✝ : j ∈ Finset.univ
    --> ⊢ 1 / ‖x i - x ((Equiv.symm σ) j)‖ ≤ if ↑(σ i) = ↑j then 0 else 1 / gap ↑(σ i) ↑j
    obtain ⟨j,rfl⟩:=σ.surjective j
    --> x✝ : σ j ∈ Finset.univ
    --> ⊢ 1 / ‖x i - x ((Equiv.symm σ) (σ j))‖ ≤ if ↑(σ i) = ↑(σ j) then 0 else 1 / gap ↑(σ i) ↑(σ j)
    by_cases n:i=j
    --> n : i = j
    · simp [n]
    --> n : ¬i = j
    simpa [Fin.val_inj,n] using one_div_le_one_div_of_le (G _ _ (σ.injective.ne n)) (gp (B i) (B j)))
  --> q : ∫ (x : Fin 29 → Space), kinetic M.mass ψ x + M.potential x * ψ x ^ 2 ≤ ∫ (x : Fin 29 → Space), ((fun x => kinetic M.mass ψ x) + fun x => (∑ i, pot ↑i + 208 / 3.881) * ψ x ^ 2) x
  rw [integral_add' (ki s) w,integral_const_mul,s.2.2.2] at q
  --> q : … ≤ (∫ (a : Fin 29 → Space), kinetic M.mass ψ a) + (∑ i, pot ↑i + 208 / 3.881) * 1
  simp only [Finset.sum_range] at U
  --> U : ∑ i, ∑ i_1, 2.501 / h ↑i ↑i_1 ^ 2 / 2 + ∑ i, pot ↑i + 208 / 3.881 < 497.3 ∧ True
  linarith
```
